# C₃H₃O: indirect repulsion: bounds proved in Lean

## Problem

I want rigorous lower and upper bounds on the indirect, or exchange-correlation, part of the electrons' repulsion in the ground state of the radical C₃H₃O (SMILES C#CO[CH2]). That is the mean of 1/rᵢⱼ summed over the pairs of electrons, less ½ ∫∫ ρ(r) ρ(r′)/|r − r′|, where ρ is the electron density, in hartree. The Hamiltonian is the nonrelativistic Coulomb one, with fixed point nuclei, whose positions the Lean file below gives in bohr. If the lowest level is degenerate, I want the least value over its real wave functions.

## Result

The exact value is between -6414 and 2201.

## The claim in Lean 4

```lean
import Mathlib

open MeasureTheory

abbrev Space := EuclideanSpace ℝ (Fin 3)

/-- `N` quantum particles: their masses, their potential energy, and a condition on their wave function. -/
structure Particles (N : ℕ) where
  mass : Fin N → ℝ
  potential : (Fin N → Space) → ℝ
  Allowed : ((Fin N → Space) → ℝ) → Prop

def Particles.IsState {N : ℕ} (S : Particles N) (ψ : (Fin N → Space) → ℝ) : Prop :=
  ContDiff ℝ (⊤ : ℕ∞) ψ ∧ HasCompactSupport ψ ∧ S.Allowed ψ ∧ ∫ x, ψ x ^ 2 = 1

noncomputable def kinetic {N : ℕ} (mass : Fin N → ℝ) (ψ : (Fin N → Space) → ℝ)
    (x : Fin N → Space) : ℝ :=
  ∑ i, ∑ k, fderiv ℝ ψ x (Pi.single i (EuclideanSpace.single k 1)) ^ 2 / (2 * mass i)

noncomputable def Particles.energy {N : ℕ} (S : Particles N) (ψ : (Fin N → Space) → ℝ) : ℝ :=
  ∫ x, (kinetic S.mass ψ x + S.potential x * ψ x ^ 2)

noncomputable def Particles.groundEnergy {N : ℕ} (S : Particles N) : ℝ :=
  sInf (S.energy '' {ψ | S.IsState ψ})

/-- The Pauli principle for electrons, of which the first `up` have spin up and the rest spin down. -/
def Pauli {N : ℕ} (up : ℕ) (ψ : (Fin N → Space) → ℝ) : Prop :=
  ∀ i j : Fin N, i ≠ j → (i.val < up ↔ j.val < up) → ∀ x, ψ (x ∘ Equiv.swap i j) = -ψ x

/-- The Coulomb energy of electrons at `x`, among nuclei given as (charge, position). -/
noncomputable def coulomb {N : ℕ} (nuclei : List (ℝ × Space)) (x : Fin N → Space) : ℝ :=
  ∑ i, ((∑ j ∈ Finset.Iio i, 1 / ‖x i - x j‖) - (nuclei.map fun n => n.1 / ‖x i - n.2‖).sum)

/-- The Coulomb repulsion of the nuclei, with each pair counted once. -/
noncomputable def nuclearRepulsion : List (ℝ × Space) → ℝ
  | [] => 0
  | n :: rest => (rest.map fun m => n.1 * m.1 / ‖n.2 - m.2‖).sum + nuclearRepulsion rest

/-- `N` electrons, `up` of them with spin up, among fixed nuclei. -/
noncomputable def molecule (N up : ℕ) (nuclei : List (ℝ × Space)) : Particles N where
  mass _ := 1
  potential x := coulomb nuclei x + nuclearRepulsion nuclei
  Allowed := Pauli up

/-- The same particles, with a further condition on their wave function. -/
def Particles.restrict {N : ℕ} (S : Particles N) (P : ((Fin N → Space) → ℝ) → Prop) : Particles N :=
  { S with Allowed := fun ψ => S.Allowed ψ ∧ P ψ }

/-- The same particles, with `V` added to their potential energy. -/
def Particles.perturb {N : ℕ} (S : Particles N) (V : (Fin N → Space) → ℝ) : Particles N :=
  { S with potential := fun x => S.potential x + V x }

/-- The energy levels, by the min-max principle. They are counted from 0, with multiplicity. -/
noncomputable def Particles.level {N : ℕ} (S : Particles N) (k : ℕ) : ℝ :=
  sInf {E | ∃ ψ : Fin (k + 1) → (Fin N → Space) → ℝ, ∀ c : Fin (k + 1) → ℝ, ∑ a, c a ^ 2 = 1 →
    S.IsState (∑ a, c a • ψ a) ∧ S.energy (∑ a, c a • ψ a) ≤ E}

noncomputable def mean {N : ℕ} (f ψ : (Fin N → Space) → ℝ) : ℝ :=
  ∫ x, f x * ψ x ^ 2

/-- The value of `A` in the ground state, or its least value if there are several: the lower limit of
`A ψ` as the energy of `ψ` tends to the lowest. -/
noncomputable def Particles.groundValue {N : ℕ} (S : Particles N) (A : ((Fin N → Space) → ℝ) → ℝ) : ℝ :=
  sSup {a | ∃ ε > 0, ∀ ψ, S.IsState ψ → S.energy ψ ≤ S.groundEnergy + ε → a ≤ A ψ}

/-- The sum of `g` of the distance over the pairs of electrons, with each pair counted once. -/
noncomputable def pairSum {N : ℕ} (g : ℝ → ℝ) (x : Fin N → Space) : ℝ :=
  ∑ i, ∑ j ∈ Finset.Iio i, g ‖x i - x j‖

/-- The classical repulsion of the electron density with itself, ½ ∫∫ ρ(r) ρ(r') / |r - r'|. -/
noncomputable def directEnergy {N : ℕ} (ψ : (Fin N → Space) → ℝ) : ℝ :=
  mean (fun x => mean (fun y => ∑ i, ∑ j, 1 / ‖x i - y j‖) ψ) ψ / 2

noncomputable def nuclei : List (ℝ × Space) :=
  [(6, !₂[-0.004, -0.377, -3.438]), (6, !₂[0, 0.284, -1.264]), (8, !₂[-0.007, 1.019, 1.056]),
   (6, !₂[0.062, -0.696, 2.959]), (1, !₂[-0.001, -0.843, -5.359]), (1, !₂[-0.122, -2.677, 2.567]),
   (1, !₂[-0.17, 0.102, 4.802])]

noncomputable def quantity : ℝ :=
  (molecule 29 15 nuclei).groundValue fun ψ => mean (pairSum fun r => 1 / r) ψ - directEnergy ψ

def Claim (bound : ℝ) : Prop :=
  bound ≤ quantity
```

No numerical facts are assumed, so `Facts` below is just `True`.

## Proof

Comments that start with `-->` or `/->` are Lean's own output: what is new in the first goal and its hypotheses before the next tactic, apart from very long entries. In them, … is a subterm that hasn't changed since that goal or hypothesis was last shown.

```lean
noncomputable section
open Filter Topology
set_option maxHeartbeats 4000000
def ZZ : Fin 7 → ℝ := ![6, 6, 8, 6, 1, 1, 1]
def PP : Fin 7 → Space := ![!₂[-0.004, -0.377, -3.438],!₂[0, 0.284, -1.264],!₂[-0.007, 1.019, 1.056],!₂[0.062, -0.696, 2.959],!₂[-0.001, -0.843, -5.359],!₂[-0.122, -2.677, 2.567],!₂[-0.17, 0.102, 4.802]]
lemma comb {a0 b0 a1 b1 a2 b2 a3 b3 a4 b4 a5 b5 a6 b6:ℝ} (h0:a0≤b0) (h1:a1≤b1) (h2:a2≤b2) (h3:a3≤b3) (h4:a4≤b4) (h5:a5≤b5) (h6:a6≤b6): 6*a0+6*a1+8*a2+6*a3+1*a4+1*a5+1*a6≤6*b0+6*b1+8*b2+6*b3+1*b4+1*b5+1*b6 := by linarith
lemma gb (l b r:ℝ) (h:l≤r) (k:0≤l ∧ 1/(1+2*l^2)≤b) : 1/(1+2*r^2)≤b := by
  obtain ⟨k,m⟩ := k
  --> k : 0 ≤ l;  m : 1 / (1 + 2 * l ^ 2) ≤ b
  refine le_trans ?_ m
  --> ⊢ 1 / (1 + 2 * r ^ 2) ≤ 1 / (1 + 2 * l ^ 2)
  gcongr
lemma tri (x a b:Space) (d:ℝ) (h:d^2≤∑ k,(a k-b k)^2) : d≤‖x-a‖+‖x-b‖ := by
  have : d≤‖a-b‖ := le_of_sq_le_sq (by simpa [EuclideanSpace.norm_sq_eq] using h) (norm_nonneg _)
  exact this.trans (by simpa only [dist_eq_norm] using dist_triangle_left a b x)
lemma geo0 (r:Fin 7→ℝ) (l0:0≤r 0) (l1:0≤r 1) (l2:0≤r 2) (l3:0≤r 3) (l4:0≤r 4) (l5:0≤r 5) (l6:0≤r 6)(t01:227/100≤r 0+r 1) (t02:470/100≤r 0+r 2) (t03:640/100≤r 0+r 3) (t10:227/100≤r 1+r 0) (t12:243/100≤r 1+r 2) (t13:433/100≤r 1+r 3) (t20:470/100≤r 2+r 0) (t21:243/100≤r 2+r 1) (t23:256/100≤r 2+r 3) (t30:640/100≤r 3+r 0) (t31:433/100≤r 3+r 1) (t32:256/100≤r 3+r 2) (t40:197/100≤r 4+r 0) (t41:424/100≤r 4+r 1) (t42:667/100≤r 4+r 2) (t43:831/100≤r 4+r 3) (t50:643/100≤r 5+r 0) (t51:484/100≤r 5+r 1) (t52:399/100≤r 5+r 2) (t53:202/100≤r 5+r 3) (t60:825/100≤r 6+r 0) (t61:607/100≤r 6+r 1) (t62:386/100≤r 6+r 2) (t63:202/100≤r 6+r 3): 6*(1/(1+2*r 0^2))+6*(1/(1+2*r 1^2))+8*(1/(1+2*r 2^2))+6*(1/(1+2*r 3^2))+1*(1/(1+2*r 4^2))+1*(1/(1+2*r 5^2))+1*(1/(1+2*r 6^2))≤9.25 := by
  rcases le_total (r 2) (71/100) with u2|l2
  --> u2 : r 2 ≤ 71 / 100
  ·
    rcases le_total (r 2) (41/100) with u2|l2
    --> u2 : r 2 ≤ 41 / 100
    ·
      rcases le_total (r 2) (27/100) with u2|l2
      --> u2 : r 2 ≤ 27 / 100
      ·
        rcases le_total (r 2) (18/100) with u2|l2
        --> u2 : r 2 ≤ 18 / 100
        ·
          rcases le_total (r 1) (324/100) with u1|l1
          --> u1 : r 1 ≤ 324 / 100
          ·
            rcases le_total (r 2) (13/100) with u2|l2
            --> u2 : r 2 ≤ 13 / 100
            ·
              exact (comb (gb (457/100) (234/10000) (r 0) (by linarith only [t02,u2]) (by norm_num)) (gb (230/100) (864/10000) (r 1) (by linarith only [t12,u2]) (by norm_num)) (gb (0/100) (10000/10000) (r 2) (by linarith only [l2]) (by norm_num)) (gb (243/100) (781/10000) (r 3) (by linarith only [t32,u2]) (by norm_num)) (gb (654/100) (116/10000) (r 4) (by linarith only [t42,u2]) (by norm_num)) (gb (386/100) (325/10000) (r 5) (by linarith only [t52,u2]) (by norm_num)) (gb (373/100) (347/10000) (r 6) (by linarith only [t62,u2]) (by norm_num))).trans (by norm_num)
            --> l2 : 13 / 100 ≤ r 2
            exact (comb (gb (452/100) (239/10000) (r 0) (by linarith only [t02,u2]) (by norm_num)) (gb (225/100) (899/10000) (r 1) (by linarith only [t12,u2]) (by norm_num)) (gb (13/100) (9674/10000) (r 2) (by linarith only [l2]) (by norm_num)) (gb (238/100) (812/10000) (r 3) (by linarith only [t32,u2]) (by norm_num)) (gb (649/100) (118/10000) (r 4) (by linarith only [t42,u2]) (by norm_num)) (gb (381/100) (333/10000) (r 5) (by linarith only [t52,u2]) (by norm_num)) (gb (368/100) (357/10000) (r 6) (by linarith only [t62,u2]) (by norm_num))).trans (by norm_num)
          --> l1 : 324 / 100 ≤ r 1
          exact (comb (gb (452/100) (239/10000) (r 0) (by linarith only [t02,u2]) (by norm_num)) (gb (324/100) (455/10000) (r 1) (by linarith only [l1]) (by norm_num)) (gb (0/100) (10000/10000) (r 2) (by linarith only [l2]) (by norm_num)) (gb (238/100) (812/10000) (r 3) (by linarith only [t32,u2]) (by norm_num)) (gb (649/100) (118/10000) (r 4) (by linarith only [t42,u2]) (by norm_num)) (gb (381/100) (333/10000) (r 5) (by linarith only [t52,u2]) (by norm_num)) (gb (368/100) (357/10000) (r 6) (by linarith only [t62,u2]) (by norm_num))).trans (by norm_num)
        --> l2 : 18 / 100 ≤ r 2
        exact (comb (gb (443/100) (249/10000) (r 0) (by linarith only [t02,u2]) (by norm_num)) (gb (216/100) (968/10000) (r 1) (by linarith only [t12,u2]) (by norm_num)) (gb (18/100) (9392/10000) (r 2) (by linarith only [l2]) (by norm_num)) (gb (229/100) (871/10000) (r 3) (by linarith only [t32,u2]) (by norm_num)) (gb (640/100) (121/10000) (r 4) (by linarith only [t42,u2]) (by norm_num)) (gb (372/100) (349/10000) (r 5) (by linarith only [t52,u2]) (by norm_num)) (gb (359/100) (374/10000) (r 6) (by linarith only [t62,u2]) (by norm_num))).trans (by norm_num)
      --> l2 : 27 / 100 ≤ r 2
      exact (comb (gb (429/100) (265/10000) (r 0) (by linarith only [t02,u2]) (by norm_num)) (gb (202/100) (1092/10000) (r 1) (by linarith only [t12,u2]) (by norm_num)) (gb (27/100) (8728/10000) (r 2) (by linarith only [l2]) (by norm_num)) (gb (215/100) (977/10000) (r 3) (by linarith only [t32,u2]) (by norm_num)) (gb (626/100) (126/10000) (r 4) (by linarith only [t42,u2]) (by norm_num)) (gb (358/100) (376/10000) (r 5) (by linarith only [t52,u2]) (by norm_num)) (gb (345/100) (404/10000) (r 6) (by linarith only [t62,u2]) (by norm_num))).trans (by norm_num)
    --> l2 : 41 / 100 ≤ r 2
    exact (comb (gb (399/100) (305/10000) (r 0) (by linarith only [t02,u2]) (by norm_num)) (gb (172/100) (1446/10000) (r 1) (by linarith only [t12,u2]) (by norm_num)) (gb (41/100) (7484/10000) (r 2) (by linarith only [l2]) (by norm_num)) (gb (185/100) (1275/10000) (r 3) (by linarith only [t32,u2]) (by norm_num)) (gb (596/100) (139/10000) (r 4) (by linarith only [t42,u2]) (by norm_num)) (gb (328/100) (445/10000) (r 5) (by linarith only [t52,u2]) (by norm_num)) (gb (315/100) (480/10000) (r 6) (by linarith only [t62,u2]) (by norm_num))).trans (by norm_num)
  --> l2 : 71 / 100 ≤ r 2
  rcases le_total (r 0) (71/100) with u0|l0
  --> u0 : r 0 ≤ 71 / 100
  ·
    exact (comb (gb (0/100) (10000/10000) (r 0) (by linarith only [l0]) (by norm_num)) (gb (156/100) (1705/10000) (r 1) (by linarith only [t10,u0]) (by norm_num)) (gb (399/100) (305/10000) (r 2) (by linarith only [t20,u0]) (by norm_num)) (gb (569/100) (153/10000) (r 3) (by linarith only [t30,u0]) (by norm_num)) (gb (126/100) (2396/10000) (r 4) (by linarith only [t40,u0]) (by norm_num)) (gb (572/100) (151/10000) (r 5) (by linarith only [t50,u0]) (by norm_num)) (gb (754/100) (88/10000) (r 6) (by linarith only [t60,u0]) (by norm_num))).trans (by norm_num)
  --> l0 : 71 / 100 ≤ r 0
  rcases le_total (r 1) (71/100) with u1|l1
  --> u1 : r 1 ≤ 71 / 100
  ·
    exact (comb (gb (156/100) (1705/10000) (r 0) (by linarith only [t01,u1]) (by norm_num)) (gb (0/100) (10000/10000) (r 1) (by linarith only [l1]) (by norm_num)) (gb (172/100) (1446/10000) (r 2) (by linarith only [t21,u1]) (by norm_num)) (gb (362/100) (368/10000) (r 3) (by linarith only [t31,u1]) (by norm_num)) (gb (353/100) (386/10000) (r 4) (by linarith only [t41,u1]) (by norm_num)) (gb (413/100) (285/10000) (r 5) (by linarith only [t51,u1]) (by norm_num)) (gb (536/100) (172/10000) (r 6) (by linarith only [t61,u1]) (by norm_num))).trans (by norm_num)
  --> l1 : 71 / 100 ≤ r 1
  rcases le_total (r 3) (71/100) with u3|l3
  --> u3 : r 3 ≤ 71 / 100
  ·
    exact (comb (gb (569/100) (153/10000) (r 0) (by linarith only [t03,u3]) (by norm_num)) (gb (362/100) (368/10000) (r 1) (by linarith only [t13,u3]) (by norm_num)) (gb (185/100) (1275/10000) (r 2) (by linarith only [t23,u3]) (by norm_num)) (gb (0/100) (10000/10000) (r 3) (by linarith only [l3]) (by norm_num)) (gb (760/100) (86/10000) (r 4) (by linarith only [t43,u3]) (by norm_num)) (gb (131/100) (2257/10000) (r 5) (by linarith only [t53,u3]) (by norm_num)) (gb (131/100) (2257/10000) (r 6) (by linarith only [t63,u3]) (by norm_num))).trans (by norm_num)
  --> l3 : 71 / 100 ≤ r 3
  rcases le_total (r 2) (123/100) with u2|l2
  --> u2 : r 2 ≤ 123 / 100
  ·
    exact (comb (gb (347/100) (399/10000) (r 0) (by linarith only [t02,u2]) (by norm_num)) (gb (120/100) (2578/10000) (r 1) (by linarith only [t12,u2]) (by norm_num)) (gb (71/100) (4980/10000) (r 2) (by linarith only [l2]) (by norm_num)) (gb (133/100) (2204/10000) (r 3) (by linarith only [t32,u2]) (by norm_num)) (gb (544/100) (167/10000) (r 4) (by linarith only [t42,u2]) (by norm_num)) (gb (276/100) (616/10000) (r 5) (by linarith only [t52,u2]) (by norm_num)) (gb (263/100) (675/10000) (r 6) (by linarith only [t62,u2]) (by norm_num))).trans (by norm_num)
  --> l2 : 123 / 100 ≤ r 2
  rcases le_total (r 0) (123/100) with u0|l0
  --> u0 : r 0 ≤ 123 / 100
  ·
    exact (comb (gb (71/100) (4980/10000) (r 0) (by linarith only [l0]) (by norm_num)) (gb (104/100) (3162/10000) (r 1) (by linarith only [t10,u0]) (by norm_num)) (gb (347/100) (399/10000) (r 2) (by linarith only [t20,u0]) (by norm_num)) (gb (517/100) (184/10000) (r 3) (by linarith only [t30,u0]) (by norm_num)) (gb (74/100) (4773/10000) (r 4) (by linarith only [t40,u0]) (by norm_num)) (gb (520/100) (182/10000) (r 5) (by linarith only [t50,u0]) (by norm_num)) (gb (702/100) (101/10000) (r 6) (by linarith only [t60,u0]) (by norm_num))).trans (by norm_num)
  --> l0 : 123 / 100 ≤ r 0
  rcases le_total (r 1) (123/100) with u1|l1
  --> u1 : r 1 ≤ 123 / 100
  ·
    exact (comb (gb (123/100) (2484/10000) (r 0) (by linarith only [l0]) (by norm_num)) (gb (71/100) (4980/10000) (r 1) (by linarith only [l1]) (by norm_num)) (gb (123/100) (2484/10000) (r 2) (by linarith only [l2]) (by norm_num)) (gb (310/100) (495/10000) (r 3) (by linarith only [t31,u1]) (by norm_num)) (gb (301/100) (524/10000) (r 4) (by linarith only [t41,u1]) (by norm_num)) (gb (361/100) (370/10000) (r 5) (by linarith only [t51,u1]) (by norm_num)) (gb (484/100) (209/10000) (r 6) (by linarith only [t61,u1]) (by norm_num))).trans (by norm_num)
  --> l1 : 123 / 100 ≤ r 1
  rcases le_total (r 3) (123/100) with u3|l3
  --> u3 : r 3 ≤ 123 / 100
  ·
    exact (comb (gb (517/100) (184/10000) (r 0) (by linarith only [t03,u3]) (by norm_num)) (gb (310/100) (495/10000) (r 1) (by linarith only [t13,u3]) (by norm_num)) (gb (133/100) (2204/10000) (r 2) (by linarith only [t23,u3]) (by norm_num)) (gb (71/100) (4980/10000) (r 3) (by linarith only [l3]) (by norm_num)) (gb (708/100) (99/10000) (r 4) (by linarith only [t43,u3]) (by norm_num)) (gb (79/100) (4449/10000) (r 5) (by linarith only [t53,u3]) (by norm_num)) (gb (79/100) (4449/10000) (r 6) (by linarith only [t63,u3]) (by norm_num))).trans (by norm_num)
  --> l3 : 123 / 100 ≤ r 3
  rcases le_total (r 2) (187/100) with u2|l2
  --> u2 : r 2 ≤ 187 / 100
  ·
    exact (comb (gb (283/100) (588/10000) (r 0) (by linarith only [t02,u2]) (by norm_num)) (gb (123/100) (2484/10000) (r 1) (by linarith only [l1]) (by norm_num)) (gb (123/100) (2484/10000) (r 2) (by linarith only [l2]) (by norm_num)) (gb (123/100) (2484/10000) (r 3) (by linarith only [l3]) (by norm_num)) (gb (480/100) (213/10000) (r 4) (by linarith only [t42,u2]) (by norm_num)) (gb (212/100) (1002/10000) (r 5) (by linarith only [t52,u2]) (by norm_num)) (gb (199/100) (1122/10000) (r 6) (by linarith only [t62,u2]) (by norm_num))).trans (by norm_num)
  --> l2 : 187 / 100 ≤ r 2
  exact (comb (gb (123/100) (2484/10000) (r 0) (by linarith only [l0]) (by norm_num)) (gb (123/100) (2484/10000) (r 1) (by linarith only [l1]) (by norm_num)) (gb (187/100) (1251/10000) (r 2) (by linarith only [l2]) (by norm_num)) (gb (123/100) (2484/10000) (r 3) (by linarith only [l3]) (by norm_num)) (gb (0/100) (10000/10000) (r 4) (by linarith only [l4]) (by norm_num)) (gb (0/100) (10000/10000) (r 5) (by linarith only [l5]) (by norm_num)) (gb (0/100) (10000/10000) (r 6) (by linarith only [l6]) (by norm_num))).trans (by norm_num)
lemma geo (x:Space) : ∑ a,ZZ a*(1/(1+2*‖x-PP a‖^2))≤9.25 := by
  rw [Fin.sum_univ_seven]
  --> ⊢ ZZ 0 * (1 / (1 + 2 * ‖x - PP 0‖ ^ 2)) + ZZ 1 * (1 / (1 + 2 * ‖x - PP 1‖ ^ 2)) + ZZ 2 * (1 / (1 + 2 * ‖x - PP 2‖ ^ 2)) + ZZ 3 * (1 / (1 + 2 * ‖x - PP 3‖ ^ 2)) + ZZ 4 * (1 / (1 + 2 * ‖x - PP 4‖ ^ 2)) + ZZ 5 * (1 / (1 + 2 * ‖x - PP 5‖ ^ 2)) + ZZ 6 * (1 / (1 + 2 * ‖x - PP 6‖ ^ 2)) ≤ 9.25
  apply geo0 (fun a=>‖x-PP a‖)
  --> ⊢ 0 ≤ ‖x - PP 0‖
  iterate 7 exact norm_nonneg _
  --> ⊢ 227 / 100 ≤ ‖x - PP 0‖ + ‖x - PP 1‖
  all_goals (apply tri; simp [PP,Fin.sum_univ_three] <;> norm_num)
abbrev ee (k:Fin 3) : Space := EuclideanSpace.single k 1
lemma ns (x:Space) : ‖x‖^2=∑ k,x k^2 := by simp [EuclideanSpace.norm_sq_eq]
def OK (k c:ℝ) := ∀ s:ℝ,0<s → k*s*(2+k*s^2)≤ c*(1+k*s^2)^2
lemma field (k c e:ℝ) (hk:0≤ k) (he:0<e) (ok:OK k c) : ∃ (F:Space→ Space) (G:Fin 3→ Space→ ℝ),
    Continuous F ∧ (∀ i,Continuous (G i)) ∧ (∀ i x,HasDerivAt (fun t:ℝ=>F (x+t•ee i) i) (G i x) 0) ∧
    (∀ x,‖F x‖≤1/(1+k*‖x‖^2)) ∧ ∀ x,2*(‖x‖/(‖x‖^2+e))-2*c≤∑ i,G i x := by
  let s (x:Space) := √(‖x‖^2+e)
  have p x : 0<s x := by dsimp [s]; /-> ⊢ 0 < √(‖x‖ ^ 2 + e) -/ positivity
  have q x : s x^2=‖x‖^2+e := Real.sq_sqrt (by positivity)
  have l x : ‖x‖≤ s x := le_of_sq_le_sq (by linarith [q x]) (p x).le
  have cs : Continuous s := by fun_prop
  have d i x : HasDerivAt (fun t:ℝ=>s (x+t•ee i)) (x i/s x) 0 := by
    have := ((((hasDerivAt_id' (0:ℝ)).smul_const (ee i)).const_add x).norm_sq.add_const e).sqrt (by positivity)
    --> this : HasDerivAt (fun y => √(‖x + y • ee i‖ ^ 2 + e)) (2 * inner ℝ (x + 0 • ee i) (1 • ee i) / (2 * √(‖x + 0 • ee i‖ ^ 2 + e))) 0
    refine this.congr_deriv ?_
    --> ⊢ 2 * inner ℝ (x + 0 • ee i) (1 • ee i) / (2 * √(‖x + 0 • ee i‖ ^ 2 + e)) = x.ofLp i / s x
    simp [s,ee,EuclideanSpace.inner_single_right,mul_div_mul_left]
  clear_value s
  refine ⟨fun x=>(s x*(1+k*s x^2))⁻¹•x,fun i x=>(s x^2*(1+k*s x^2)-x i^2*(1+3*k*s x^2))/(s x^3*(1+k*s x^2)^2),?_,?_,?_,?_,?_⟩
  --> ⊢ Continuous fun x => (s x * (1 + k * s x ^ 2))⁻¹ • x
  · exact (Continuous.inv₀ (f:=fun x=>s x*(1+k*s x^2)) (by fun_prop) (fun x=>by have:=p x; positivity)).smul continuous_id
  --> ⊢ ∀ (i : Fin 3), Continuous ((fun i x => (s x ^ 2 * (1 + k * s x ^ 2) - x.ofLp i ^ 2 * (1 + 3 * k * s x ^ 2)) / (s x ^ 3 * (1 + k * s x ^ 2) ^ 2)) i)
  · exact fun i=>Continuous.div (by fun_prop) (by fun_prop) (fun x=>by have:=p x; /-> i : Fin 3;  x : Space;  this : 0 < s x  ⊢ s x ^ 3 * (1 + k * s x ^ 2) ^ 2 ≠ 0 -/ positivity)
  --> ⊢ ∀ (i : Fin 3) (x : Space), HasDerivAt (fun t => ((fun x => (s x * (1 + k * s x ^ 2))⁻¹ • x) (x + t • ee i)).ofLp i) ((fun i x => (s x ^ 2 * (1 + k * s x ^ 2) - x.ofLp i ^ 2 * (1 + 3 * k * s x ^ 2)) / (s x ^ 3 * (1 + k * s x ^ 2) ^ 2)) i x) 0
  · intro i x
    --> i : Fin 3;  x : Space
    have:=p x
    --> this : 0 < s x
    have h := (((d i x).fun_mul ((((d i x).fun_pow 2).const_mul k).const_add 1)).fun_inv (by simp only [zero_smul,add_zero]; positivity)).fun_mul ((hasDerivAt_id' (0:ℝ)).const_add (x i))
    --> h : HasDerivAt (fun i_1 => (s (x + i_1 • ee i) * (1 + k * s (x + i_1 • ee i) ^ 2))⁻¹ * (x.ofLp i + i_1)) (-(x.ofLp i / s x * (1 + k * s (x + 0 • ee i) ^ 2) + s (x + 0 • ee i) * (k * (↑2 * s (x + 0 • ee i) ^ (2 - 1) * (x.ofLp i / s x)))) / (s (x + 0 • ee i) * (1 + k * s (x + 0 • ee i) ^ 2)) ^ 2 * (x.ofLp i + 0) + (s (x + 0 • ee i) * (1 + k * s (x + 0 • ee i) ^ 2))⁻¹ * 1) 0
    refine (h.congr_deriv ?_).congr_of_eventuallyEq (.of_forall fun t=>?_)
    --> ⊢ -(x.ofLp i / s x * (1 + k * s (x + 0 • ee i) ^ 2) + s (x + 0 • ee i) * (k * (↑2 * s (x + 0 • ee i) ^ (2 - 1) * (x.ofLp i / s x)))) / (s (x + 0 • ee i) * (1 + k * s (x + 0 • ee i) ^ 2)) ^ 2 * (x.ofLp i + 0) + (s (x + 0 • ee i) * (1 + k * s (x + 0 • ee i) ^ 2))⁻¹ * 1 = … i x
    · simp; field_simp; /-> ⊢ x.ofLp i ^ 2 * (-(s x ^ 2 * k * 2) + -(1 + s x ^ 2 * k)) + s x ^ 2 * (1 + s x ^ 2 * k) = s x ^ 2 * (1 + s x ^ 2 * k) - x.ofLp i ^ 2 * (1 + s x ^ 2 * k * 3) -/ ring
    --> t : ℝ
    --> ⊢ … t = (fun i_1 => (s (x + i_1 • ee i) * (1 + k * s (x + i_1 • ee i) ^ 2))⁻¹ * (x.ofLp i + i_1)) t
    · simp only [PiLp.smul_apply,smul_eq_mul]; congr 1; /-> ⊢ (x + t • ee i).ofLp i = x.ofLp i + t -/ simp
  --> ⊢ ∀ (x : Space), ‖(fun x => (s x * (1 + k * s x ^ 2))⁻¹ • x) x‖ ≤ 1 / (1 + k * ‖x‖ ^ 2)
  · intro x
    --> x : Space
    have:=p x
    --> this : 0 < s x
    rw [norm_smul,Real.norm_of_nonneg (by positivity),inv_mul_eq_div,div_le_div_iff₀ (by positivity) (by positivity),one_mul]
    --> ⊢ ‖x‖ * (1 + k * ‖x‖ ^ 2) ≤ s x * (1 + k * s x ^ 2)
    gcongr <;> exact l x
  --> ⊢ ∀ (x : Space), 2 * (‖x‖ / (‖x‖ ^ 2 + e)) - 2 * c ≤ ∑ i, (fun i x => (s x ^ 2 * (1 + k * s x ^ 2) - x.ofLp i ^ 2 * (1 + 3 * k * s x ^ 2)) / (s x ^ 3 * (1 + k * s x ^ 2) ^ 2)) i x
  · intro x
    --> x : Space
    have:=p x
    --> this : 0 < s x
    simp only [←Finset.sum_div,Finset.sum_sub_distrib,←Finset.sum_mul,←ns,←q]
    --> ⊢ 2 * (‖x‖ / s x ^ 2) - 2 * c ≤ ((∑ i, s x ^ 2) * (1 + k * s x ^ 2) - ‖x‖ ^ 2 * (1 + 3 * k * s x ^ 2)) / (s x ^ 3 * (1 + k * s x ^ 2) ^ 2)
    rw [Fin.sum_univ_three,le_div_iff₀ (by positivity)]
    --> ⊢ (2 * (‖x‖ / s x ^ 2) - 2 * c) * (s x ^ 3 * (1 + k * s x ^ 2) ^ 2) ≤ (s x ^ 2 + s x ^ 2 + s x ^ 2) * (1 + k * s x ^ 2) - ‖x‖ ^ 2 * (1 + 3 * k * s x ^ 2)
    have a := mul_le_mul_of_nonneg_left (ok _ this) (pow_pos this 3).le
    --> a : s x ^ 3 * (k * s x * (2 + k * s x ^ 2)) ≤ s x ^ 3 * (c * (1 + k * s x ^ 2) ^ 2)
    have b : ‖x‖^2*(1+3*k*s x^2)≤ s x^2*(1+3*k*s x^2) := by gcongr; /-> ⊢ ‖x‖ ≤ s x -/ exact l x
    have f : ‖x‖*s x*(1+k*s x^2)^2≤ s x*s x*(1+k*s x^2)^2 := by gcongr; exact l x
    have g : ‖x‖/s x^2*(s x^3*(1+k*s x^2)^2)=‖x‖*s x*(1+k*s x^2)^2 := by field_simp
    linarith
section
variable {E:Type} [NormedAddCommGroup E] [NormedSpace ℝ E] [FiniteDimensional ℝ E] [MeasurableSpace E] [BorelSpace E] {μ:Measure E} [μ.IsAddHaarMeasure]
lemma ci {f g:E→ ℝ} (h:HasCompactSupport f) (c:Continuous g) (z:∀ x,f x=0→ g x=0) : Integrable g μ :=
  c.integrable_of_hasCompactSupport (h.mono fun x a b=>a (z x b))
macro "cint " h:term : tactic => `(tactic| exact ci $h (by fun_prop) (by intro x hx; simp [hx]))
lemma ibp {f d F G:E→ ℝ} {v:E} (h:HasCompactSupport f) (cf:Continuous f) (cd:Continuous d) (cF:Continuous F) (cG:Continuous G)
    (a:∀ x,HasLineDerivAt ℝ f (d x) x v) (b:∀ x,HasLineDerivAt ℝ F (G x) x v) :
    ∫ x,F x*(2*f x*d x) ∂μ = -∫ x,G x*f x^2 ∂μ := by
  apply integral_bilinear_hasLineDerivAt_right_eq_neg_left_of_integrable (B:=ContinuousLinearMap.mul ℝ ℝ) (v:=v) (f:=F) (f':=G) (g:=fun x=>f x^2) (g':=fun x=>2*f x*d x)
  --> ⊢ Integrable (fun x => ((ContinuousLinearMap.mul ℝ ℝ) (G x)) (f x ^ 2)) μ
  iterate 3 cint h
  --> ⊢ ∀ x ∈ tsupport fun x => f x ^ 2, HasLineDerivAt ℝ F (G x) x v
  · intros; /-> a✝ : x✝ ∈ tsupport fun x => f x ^ 2  ⊢ HasLineDerivAt ℝ F (G x✝) x✝ v -/ apply b
  --> ⊢ ∀ x ∈ tsupport F, HasLineDerivAt ℝ (fun x => f x ^ 2) (2 * f x * d x) x v
  · intro x; intros; /-> x : E;  a✝ : x ∈ tsupport F -/ simpa [HasLineDerivAt] using HasDerivAt.fun_pow (a x) 2
lemma fat {f:ℕ→ E→ ℝ} {g:E→ ℝ} {B:ℝ} (p:∀ n x,0≤ f n x) (t:∀ x,Tendsto (f · x) atTop (𝓝 (g x)))
    (h:∀ n,Integrable (f n) μ ∧ ∫ x,f n x ∂μ≤B) : Integrable g μ ∧ ∫ x,g x ∂μ≤B := by
  have m := aestronglyMeasurable_of_tendsto_ae atTop (fun n=>(h n).1.1) (.of_forall t)
  --> m : AEStronglyMeasurable g μ
  have q : 0≤ᵐ[μ] g := .of_forall fun x=>ge_of_tendsto' (t x) (p · x)
  have b : ∫⁻ x,ENNReal.ofReal (g x) ∂μ≤ENNReal.ofReal B := by
    rw [←lintegral_congr fun x=>(ENNReal.tendsto_ofReal (t x)).liminf_eq]
    --> ⊢ ∫⁻ (a : E), liminf (fun a_1 => ENNReal.ofReal (f a_1 a)) atTop ∂μ ≤ ENNReal.ofReal B
    refine (lintegral_liminf_le' fun n=>(h n).1.aemeasurable.ennreal_ofReal).trans (liminf_le_of_frequently_le' (.of_forall fun n=>?_))
    --> n : ℕ  ⊢ ∫⁻ (a : E), ENNReal.ofReal (f n a) ∂μ ≤ ENNReal.ofReal B
    rw [←ofReal_integral_eq_lintegral_ofReal (h n).1 (.of_forall (p n))]
    --> ⊢ ENNReal.ofReal (∫ (x : E), f n x ∂μ) ≤ ENNReal.ofReal B
    exact ENNReal.ofReal_le_ofReal (h n).2
  refine ⟨⟨m,(hasFiniteIntegral_iff_ofReal q).2 (b.trans_lt (by simp))⟩,?_⟩
  --> ⊢ ∫ (x : E), g x ∂μ ≤ B
  rw [integral_eq_lintegral_of_nonneg_ae q m]
  --> ⊢ (∫⁻ (a : E), ENNReal.ofReal (g a) ∂μ).toReal ≤ B
  exact ENNReal.toReal_le_of_le_ofReal ((integral_nonneg (p 0)).trans (h 0).2) b
lemma sm {I:Type} (s:Finset I) {f:I→ E→ ℝ} {b:I→ ℝ} (h:∀ i∈s,Integrable (f i) μ ∧ ∫ x,f i x ∂μ≤ b i) :
    Integrable (fun x=>∑ i∈s,f i x) μ ∧ ∫ x,∑ i∈s,f i x ∂μ≤∑ i∈s,b i :=
  ⟨integrable_finset_sum _ fun i a=>(h i a).1,(integral_finset_sum _ fun i a=>(h i a).1).trans_le (Finset.sum_le_sum fun i a=>(h i a).2)⟩
structure W (μ:Measure E) (f:E→ ℝ) (d:Fin 3→ E→ ℝ) (v:Fin 3→ E) : Prop where
  h : HasCompactSupport f
  c : Continuous f
  hd : ∀ i,HasCompactSupport (d i)
  cd : ∀ i,Continuous (d i)
  dd : ∀ i x,HasLineDerivAt ℝ f (d i x) x (v i)
  n : ∫ x,f x^2 ∂μ=1
lemma key {f d v} (w:W μ f d v) (y:E→ Space) (cy:Continuous y) (hy:∀ i x (t:ℝ),y (x+t•v i)=y x+t•ee i)
    {n} (Z:Fin n→ ℝ) (P:Fin n→ Space) (hZ:∀ a,0≤Z a) (k c M l:ℝ) (hk:0≤ k) (hl:0<l) (ok:OK k c)
    (hM:∀ x,∑ a,Z a*(1/(1+k*‖x-P a‖^2))≤M) :
    Integrable (fun x=>(∑ a,Z a/‖y x-P a‖)*f x^2) μ ∧
    ∫ x,(∑ a,Z a/‖y x-P a‖)*f x^2 ∂μ≤ (c*∑ a,Z a)+M^2/l/2+l/2*∑ i,∫ x,d i x^2 ∂μ := by
  obtain ⟨h,cf,hd,cd,dd,nn⟩ := w
  --> h : HasCompactSupport f;  cf : Continuous[PseudoMetricSpace.toUniformSpace.toTopologicalSpace, _] f
  --> hd : ∀ (i : Fin 3), HasCompactSupport (d i)
  --> cd : ∀ (i : Fin 3), Continuous[PseudoMetricSpace.toUniformSpace.toTopologicalSpace, _] (d i)
  --> dd : ∀ (i : Fin 3) (x : E), HasLineDerivAt ℝ f (d i x) x (v i);  nn : ∫ (x : E), f x ^ 2 ∂μ = 1
  apply fat (f:=fun m x=>(∑ a,Z a*(‖y x-P a‖/(‖y x-P a‖^2+1/((m:ℝ)+1))))*f x^2)
  --> ⊢ ∀ (n_1 : ℕ) (x : E), 0 ≤ (∑ a, Z a * (‖y x - P a‖ / (‖y x - P a‖ ^ 2 + 1 / (↑n_1 + 1)))) * f x ^ 2
  · exact fun m x=>mul_nonneg (Finset.sum_nonneg fun a _=>mul_nonneg (hZ a) (by positivity)) (sq_nonneg _)
  --> ⊢ ∀ (x : E), Tendsto (fun x_1 => (∑ a, Z a * (‖y x - P a‖ / (‖y x - P a‖ ^ 2 + 1 / (↑x_1 + 1)))) * f x ^ 2) atTop (𝓝 ((∑ a, Z a / ‖y x - P a‖) * f x ^ 2))
  · refine fun x=>(tendsto_finset_sum _ fun a _=>?_).mul_const _
    --> x : E;  a : Fin n;  x✝ : a ∈ Finset.univ
    --> ⊢ Tendsto (fun x_1 => Z a * (‖y x - P a‖ / (‖y x - P a‖ ^ 2 + 1 / (↑x_1 + 1)))) atTop (𝓝 (Z a / ‖y x - P a‖))
    generalize ‖y x-P a‖=r
    --> r : ℝ  ⊢ Tendsto (fun x => Z a * (r / (r ^ 2 + 1 / (↑x + 1)))) atTop (𝓝 (Z a / r))
    by_cases z:r=0
    --> z : r = 0
    · simp [z]
    --> z : ¬r = 0
    rw [show Z a/r=Z a*(r/(r^2+0)) by rw [add_zero]; /-> ⊢ Z a / r = Z a * (r / r ^ 2) -/ field_simp]
    --> ⊢ Tendsto (fun x => Z a * (r / (r ^ 2 + 1 / (↑x + 1)))) atTop (𝓝 (Z a * (r / (r ^ 2 + 0))))
    exact (tendsto_const_nhds.div (tendsto_one_div_add_atTop_nhds_zero_nat.const_add _) (by simpa)).const_mul _
  --> ⊢ ∀ (n_1 : ℕ), Integrable (fun x => (∑ a, Z a * (‖y x - P a‖ / (‖y x - P a‖ ^ 2 + 1 / (↑n_1 + 1)))) * f x ^ 2) μ ∧ ∫ (x : E), (∑ a, Z a * (‖y x - P a‖ / (‖y x - P a‖ ^ 2 + 1 / (↑n_1 + 1)))) * f x ^ 2 ∂μ ≤ …
  intro m
  --> m : ℕ
  --> ⊢ Integrable (fun x => (∑ a, Z a * (‖y x - P a‖ / (‖y x - P a‖ ^ 2 + 1 / (↑m + 1)))) * f x ^ 2) μ ∧ ∫ (x : E), (∑ a, Z a * (‖y x - P a‖ / (‖y x - P a‖ ^ 2 + 1 / (↑m + 1)))) * f x ^ 2 ∂μ ≤ …
  have he : 0<1/((m:ℝ)+1) := by positivity
  generalize 1/((m:ℝ)+1)=e at *
  --> e : ℝ;  he : 0 < e
  --> ⊢ Integrable (fun x => (∑ a, Z a * (‖y x - P a‖ / (‖y x - P a‖ ^ 2 + e))) * f x ^ 2) μ ∧ ∫ (x : E), (∑ a, Z a * (‖y x - P a‖ / (‖y x - P a‖ ^ 2 + e))) * f x ^ 2 ∂μ ≤ …
  obtain ⟨F,G,cF,cG,dF,bF,bG⟩ := field k c e hk he ok
  --> F : Space → Space;  G : Fin 3 → Space → ℝ;  cF : Continuous F;  cG : ∀ (i : Fin 3), Continuous (G i)
  --> dF : ∀ (i : Fin 3) (x : Space), HasDerivAt (fun t => (F (x + t • ee i)).ofLp i) (G i x) 0
  --> bF : ∀ (x : Space), ‖F x‖ ≤ 1 / (1 + k * ‖x‖ ^ 2)
  --> bG : ∀ (x : Space), 2 * (‖x‖ / (‖x‖ ^ 2 + e)) - 2 * c ≤ ∑ i, G i x
  let A x : Space := ∑ a,Z a•F (y x-P a)
  let B i x := ∑ a,Z a*G i (y x-P a)
  have cA : Continuous A := by fun_prop
  have cB i : Continuous (B i) := by fun_prop
  have ib i := ibp (μ:=μ) (F:=fun x=>A x i) h cf (cd i) (by fun_prop) (cB i) (dd i) (fun x=>by
    --> i : Fin 3;  x : E  ⊢ HasLineDerivAt ℝ (fun x => (A x).ofLp i) (B i x) x (v i)
    have := HasDerivAt.fun_sum (u:=Finset.univ) fun a _=>(dF i (y x-P a)).const_mul (Z a)
    --> this : HasDerivAt (fun y_1 => ∑ i_1, Z i_1 * (F (y x - P i_1 + y_1 • ee i)).ofLp i) (∑ i_1, Z i_1 * G i (y x - P i_1)) 0
    simpa [HasLineDerivAt,A,B,hy,add_sub_right_comm] using this)
  --> ib : ∀ (i : Fin 3), ∫ (x : E), (A x).ofLp i * (2 * f x * d i x) ∂μ = -∫ (x : E), B i x * f x ^ 2 ∂μ
  have bA x : ‖A x‖≤M := by
    refine (norm_sum_le_of_le _ fun a _=>?_).trans (hM (y x))
    --> a : Fin n;  x✝ : a ∈ Finset.univ  ⊢ ‖Z a • F (y x - P a)‖ ≤ Z a * (1 / (1 + k * ‖y x - P a‖ ^ 2))
    rw [norm_smul,Real.norm_of_nonneg (hZ a)]
    --> ⊢ Z a * ‖F (y x - P a)‖ ≤ Z a * (1 / (1 + k * ‖y x - P a‖ ^ 2))
    exact mul_le_mul_of_nonneg_left (bF _) (hZ a)
  have bB x : 2*(∑ a,Z a*(‖y x-P a‖/(‖y x-P a‖^2+e)))-2*c*∑ a,Z a≤∑ i,B i x := by
    rw [Finset.sum_comm,Finset.mul_sum,Finset.mul_sum,←Finset.sum_sub_distrib]
    --> ⊢ ∑ x_1, (2 * (Z x_1 * (‖y x - P x_1‖ / (‖y x - P x_1‖ ^ 2 + e))) - 2 * c * Z x_1) ≤ ∑ y_1, ∑ x_1, Z y_1 * G x_1 (y x - P y_1)
    exact Finset.sum_le_sum fun a _=>by rw [←Finset.mul_sum]; /-> a : Fin n;  x✝ : a ∈ Finset.univ  ⊢ 2 * (Z a * (‖y x - P a‖ / (‖y x - P a‖ ^ 2 + e))) - 2 * c * Z a ≤ Z a * ∑ i, G i (y x - P a) -/ nlinarith [bG (y x-P a),hZ a]
  clear_value A B
  have S := sm (μ:=μ) Finset.univ (f:=fun i x=>B i x*f x^2-A x i^2/l*f x^2) (b:=fun i=>l*∫ x,d i x^2 ∂μ) (fun i _=>by
    --> i : Fin 3;  x✝ : i ∈ Finset.univ
    --> ⊢ Integrable (fun x => B i x * f x ^ 2 - (A x).ofLp i ^ 2 / l * f x ^ 2) μ ∧ ∫ (x : E), B i x * f x ^ 2 - (A x).ofLp i ^ 2 / l * f x ^ 2 ∂μ ≤ l * ∫ (x : E), d i x ^ 2 ∂μ
    refine ⟨by cint h,?_⟩
    --> ⊢ ∫ (x : E), B i x * f x ^ 2 - (A x).ofLp i ^ 2 / l * f x ^ 2 ∂μ ≤ l * ∫ (x : E), d i x ^ 2 ∂μ
    have : ∫ x,(B i x*f x^2-A x i^2/l*f x^2)-(B i x*f x^2+A x i*(2*f x*d i x)) ∂μ≤∫ x,l*d i x^2 ∂μ := by
      refine integral_mono (by cint h) (by cint (hd i)) fun x=>?_
      --> x : E  ⊢ … ≤ l * d i x ^ 2
      dsimp only
      field_simp
      --> ⊢ f x * (f x * (B i x * l - (A x).ofLp i ^ 2) - l * (B i x * f x + (A x).ofLp i * 2 * d i x)) ≤ l ^ 2 * d i x ^ 2
      nlinarith [sq_nonneg (A x i*f x+l*d i x)]
    rw [integral_sub,integral_add,ib,integral_const_mul] at this
    --> this : ∫ (a : E), B i a * f a ^ 2 - (A a).ofLp i ^ 2 / l * f a ^ 2 ∂μ - (∫ (a : E), B i a * f a ^ 2 ∂μ + -∫ (x : E), B i x * f x ^ 2 ∂μ) ≤ l * ∫ (a : E), d i a ^ 2 ∂μ
    · linarith
    --> this : ∫ (a : E), B i a * f a ^ 2 - (A a).ofLp i ^ 2 / l * f a ^ 2 ∂μ - ∫ (a : E), B i a * f a ^ 2 + (A a).ofLp i * (2 * f a * d i a) ∂μ ≤ ∫ (x : E), l * d i x ^ 2 ∂μ
    --> ⊢ Integrable (fun a => B i a * f a ^ 2) μ
    all_goals cint h)
  --> S : Integrable (fun x => ∑ i, (B i x * f x ^ 2 - (A x).ofLp i ^ 2 / l * f x ^ 2)) μ ∧ ∫ (x : E), ∑ i, (B i x * f x ^ 2 - (A x).ofLp i ^ 2 / l * f x ^ 2) ∂μ ≤ ∑ i, l * ∫ (x : E), d i x ^ 2 ∂μ
  have I : Integrable (fun x=>(∑ a,Z a*(‖y x-P a‖/(‖y x-P a‖^2+e)))*f x^2) μ :=
    ci h (by fun_prop (disch:=intros; positivity)) (by intro x z; /-> x : E;  z : f x = 0  ⊢ (∑ a, Z a * (‖y x - P a‖ / (‖y x - P a‖ ^ 2 + e))) * f x ^ 2 = 0 -/ simp [z])
  refine ⟨I,?_⟩
  --> ⊢ ∫ (x : E), (∑ a, Z a * (‖y x - P a‖ / (‖y x - P a‖ ^ 2 + e))) * f x ^ 2 ∂μ ≤ c * ∑ a, Z a + M ^ 2 / l / 2 + l / 2 * ∑ i, ∫ (x : E), d i x ^ 2 ∂μ
  have J : Integrable (fun x=>((c*∑ a,Z a)+M^2/l/2)*f x^2) μ := by cint h
  have K := integral_mono (I.sub J) (S.1.div_const 2) (fun x=>by
    --> x : E
    --> ⊢ ((fun x => …) - fun x => (c * ∑ a, Z a + M ^ 2 / l / 2) * f x ^ 2) x ≤ (∑ i, (B i x * f x ^ 2 - (A x).ofLp i ^ 2 / l * f x ^ 2)) / 2
    simp only [Pi.sub_apply,Finset.sum_sub_distrib,←Finset.sum_mul,←Finset.sum_div,←ns]
    --> ⊢ … - … ≤ ((∑ i, B i x) * f x ^ 2 - ‖A x‖ ^ 2 / l * f x ^ 2) / 2
    have : ‖A x‖^2/l≤M^2/l := by gcongr; /-> ⊢ ‖A x‖ ≤ M -/ exact bA x
    linarith [mul_le_mul_of_nonneg_right (add_le_add this (bB x)) (sq_nonneg (f x))])
  --> K : ∫ (x : E), ((fun x => (∑ a, Z a * (‖y x - P a‖ / (‖y x - P a‖ ^ 2 + e))) * f x ^ 2) - fun x => (c * ∑ a, Z a + M ^ 2 / l / 2) * f x ^ 2) x ∂μ ≤ ∫ (x : E), (∑ i, (B i x * f x ^ 2 - (A x).ofLp i ^ 2 / l * f x ^ 2)) / 2 ∂μ
  rw [integral_sub' I J,integral_const_mul,nn,integral_div] at K
  --> K : ∫ (a : E), (∑ a_1, Z a_1 * (‖y a - P a_1‖ / (‖y a - P a_1‖ ^ 2 + e))) * f a ^ 2 ∂μ - (c * ∑ a, Z a + M ^ 2 / l / 2) * 1 ≤ (∫ (a : E), ∑ i, (B i a * f a ^ 2 - (A a).ofLp i ^ 2 / l * f a ^ 2) ∂μ) / 2
  have L := S.2
  --> L : ∫ (x : E), ∑ i, (B i x * f x ^ 2 - (A x).ofLp i ^ 2 / l * f x ^ 2) ∂μ ≤ ∑ i, l * ∫ (x : E), d i x ^ 2 ∂μ
  rw [←Finset.mul_sum] at L
  --> L : ∫ (x : E), ∑ i, (B i x * f x ^ 2 - (A x).ofLp i ^ 2 / l * f x ^ 2) ∂μ ≤ l * ∑ i, ∫ (x : E), d i x ^ 2 ∂μ
  linarith
lemma one {f d v} (w:W μ f d v) (y:E→ Space) (cy:Continuous y) (hy:∀ i x (t:ℝ),y (x+t•v i)=y x+t•ee i) (l:ℝ) (hl:0<l) :
    Integrable (fun x=>1/‖y x‖*f x^2) μ ∧ ∫ x,1/‖y x‖*f x^2 ∂μ≤1/l/2+l/2*∑ i,∫ x,d i x^2 ∂μ := by
  simpa using key w y cy hy (n:=1) (fun _=>1) (fun _=>0) (by simp) 0 0 1 l le_rfl hl (by simp [OK]) (by simp)
lemma cp {f g:E→ ℝ} (a:HasCompactSupport f) (b:HasCompactSupport g) : HasCompactSupport fun x:E×E=>f x.1*g x.2 := by
  refine HasCompactSupport.intro (IsCompact.prod a b) fun x h=>?_
  --> x : E × E;  h : x ∉ tsupport f ×ˢ tsupport g  ⊢ f x.1 * g x.2 = 0
  by_contra z
  --> z : ¬f x.1 * g x.2 = 0  ⊢ False
  exact h ⟨subset_tsupport _ (left_ne_zero_of_mul z),subset_tsupport _ (right_ne_zero_of_mul z)⟩
lemma two {f a b u v} (w:W μ f a u) (z:W μ f b v) : ∃ d,W (μ.prod μ) (fun x=>f x.1*f x.2) d (fun i=>((1/2:ℝ)•u i,(-1/2:ℝ)•v i)) ∧
    ∀ i,∫ x,d i x^2 ∂μ.prod μ=((∫ x,a i x^2 ∂μ)+∫ x,b i x^2 ∂μ)/4 := by
  have c:=w.c
  --> c : Continuous[PseudoMetricSpace.toUniformSpace.toTopologicalSpace, _] f
  have ca:=w.cd
  --> ca : ∀ (i : Fin 3), Continuous[PseudoMetricSpace.toUniformSpace.toTopologicalSpace, _] (a i)
  have cb:=z.cd
  --> cb : ∀ (i : Fin 3), Continuous[PseudoMetricSpace.toUniformSpace.toTopologicalSpace, _] (b i)
  refine ⟨fun i x=>(1/2)*(a i x.1*f x.2-f x.1*b i x.2),⟨cp w.h w.h,by fun_prop,fun i=>((cp (w.hd i) w.h).sub (cp w.h (z.hd i))).mul_left,by fun_prop,?_,?_⟩,?_⟩
  --> ⊢ ∀ (i : Fin 3) (x : E × E), HasLineDerivAt ℝ (fun x => f x.1 * f x.2) (1 / 2 * (a i x.1 * f x.2 - f x.1 * b i x.2)) x ((1 / 2) • u i, (-1 / 2) • v i)
  · intro i x
    --> i : Fin 3;  x : E × E
    refine (HasDerivAt.fun_mul ((w.dd i x.1).smul (1/2)) ((z.dd i x.2).smul (-1/2))).congr_deriv ?_
    --> ⊢ (1 / 2) • a i x.1 * f (x.2 + 0 • (-1 / 2) • v i) + f (x.1 + 0 • (1 / 2) • u i) * (-1 / 2) • b i x.2 = 1 / 2 * (a i x.1 * f x.2 - f x.1 * b i x.2)
    simp; /-> ⊢ 2⁻¹ * a i x.1 * f x.2 + f x.1 * (-1 / 2 * b i x.2) = 2⁻¹ * (a i x.1 * f x.2 - f x.1 * b i x.2) -/ ring
  --> ⊢ ∫ (x : E × E), (f x.1 * f x.2) ^ 2 ∂μ.prod μ = 1
  · simp only [mul_pow]; /-> ⊢ ∫ (x : E × E), f x.1 ^ 2 * f x.2 ^ 2 ∂μ.prod μ = 1 -/ rw [integral_prod_mul (f · ^2) (f · ^2),w.n,one_mul]
  --> ⊢ ∀ (i : Fin 3), ∫ (x : E × E), (fun i x => 1 / 2 * (a i x.1 * f x.2 - f x.1 * b i x.2)) i x ^ 2 ∂μ.prod μ = …
  intro i
  --> i : Fin 3
  have o := ibp (μ:=μ) (F:=fun _=>1) (G:=fun _=>0) w.h c (ca i) (by fun_prop) (by fun_prop) (w.dd i) (fun x=>hasDerivAt_const _ _)
  --> o : ∫ (x : E), 1 * (2 * f x * a i x) ∂μ = -∫ (x : E), 0 * f x ^ 2 ∂μ
  simp only [one_mul,zero_mul,integral_zero,neg_zero] at o
  --> o : ∫ (x : E), 2 * f x * a i x ∂μ = 0
  have I := Integrable.mul_prod (μ:=μ) (ν:=μ) (f:=(a i · ^2)) (g:=(f · ^2)) (by cint (w.hd i)) (by cint w.h)
  --> I : Integrable (fun z => a i z.1 ^ 2 * f z.2 ^ 2) (μ.prod μ)
  have J := Integrable.mul_prod (μ:=μ) (ν:=μ) (g:=(b i · ^2)) (f:=(f · ^2)) (by cint w.h) (by cint (z.hd i))
  --> J : Integrable (fun z => f z.1 ^ 2 * b i z.2 ^ 2) (μ.prod μ)
  have K := Integrable.mul_prod (μ:=μ) (ν:=μ) (f:=fun x=>2*f x*a i x) (g:=fun x=>f x*b i x) (by cint w.h) (by cint w.h)
  --> K : Integrable (fun z => 2 * f z.1 * a i z.1 * (f z.2 * b i z.2)) (μ.prod μ)
  have L := integral_sub' (I.add J) K
  --> L : ∫ (a_1 : E × E), (((fun z => a i z.1 ^ 2 * f z.2 ^ 2) + fun z => f z.1 ^ 2 * b i z.2 ^ 2) - fun z => 2 * f z.1 * a i z.1 * (f z.2 * b i z.2)) a_1 ∂μ.prod μ = ∫ (a_1 : E × E), ((fun z => a i z.1 ^ 2 * f z.2 ^ 2) + fun z => f z.1 ^ 2 * b i z.2 ^ 2) a_1 ∂μ.prod μ - ∫ (a_1 : E × E), 2 * f a_1.1 * a i a_1.1 * (f a_1.2 * b i a_1.2) ∂μ.prod μ
  rw [integral_add' I J,integral_prod_mul (a i · ^2) (f · ^2),integral_prod_mul (f · ^2) (b i · ^2),integral_prod_mul (fun x=>2*f x*a i x) (fun x=>f x*b i x),o,w.n,zero_mul,sub_zero,one_mul,mul_one] at L
  --> L : … = ∫ (x : E), a i x ^ 2 ∂μ + ∫ (y : E), b i y ^ 2 ∂μ
  rw [←L,←integral_div]
  --> ⊢ … = ∫ (a_1 : E × E), (((fun z => a i z.1 ^ 2 * f z.2 ^ 2) + fun z => f z.1 ^ 2 * b i z.2 ^ 2) - fun z => 2 * f z.1 * a i z.1 * (f z.2 * b i z.2)) a_1 / 4 ∂μ.prod μ
  congr 1; ext x; simp; /-> x : E × E  ⊢ (2⁻¹ * (a i x.1 * f x.2 - f x.1 * b i x.2)) ^ 2 = (a i x.1 ^ 2 * f x.2 ^ 2 + f x.1 ^ 2 * b i x.2 ^ 2 - 2 * f x.1 * a i x.1 * (f x.2 * b i x.2)) / 4 -/ ring
end
abbrev X := Fin 29→ Space
instance hh : (volume:Measure X).IsAddHaarMeasure := Measure.pi.isAddHaarMeasure _
instance h2 : ((volume:Measure X).prod (volume:Measure X)).IsAddHaarMeasure := Measure.prod.instIsAddHaarMeasure _ _
abbrev Mo := molecule 29 15 nuclei
def tk (f:X→ ℝ) (i:Fin 29) := ∑ k,∫ x,fderiv ℝ f x (Pi.single i (ee k))^2
lemma ww {f} (h:Mo.IsState f) (i:Fin 29) : W volume f (fun k x=>fderiv ℝ f x (Pi.single i (ee k))) (fun k=>Pi.single i (ee k)) :=
  ⟨h.2.1,h.1.continuous,fun _=>h.2.1.fderiv_apply ℝ _,fun _=>(h.1.continuous_fderiv (by simp)).clm_apply continuous_const,fun _ x=>(h.1.differentiable (by simp) x).hasFDerivAt.hasLineDerivAt _,h.2.2.2⟩
lemma vee {f} (h:Mo.IsState f) : Integrable (fun x=>pairSum (fun r=>1/r) x*f x^2) ∧ mean (pairSum fun r=>1/r) f≤∑ i,∑ j∈Finset.Iio i,(1/10000/2+10000/2*tk f i) := by
  simp only [mean,pairSum,Finset.sum_mul]
  --> ⊢ Integrable (fun x => ∑ x_1, ∑ i < x_1, 1 / ‖x x_1 - x i‖ * f x ^ 2) volume ∧ ∫ (x : Fin 29 → Space), ∑ x_1, ∑ i < x_1, 1 / ‖x x_1 - x i‖ * f x ^ 2 ≤ …
  refine sm _ fun i _=>sm _ fun j hj=>one (ww h i) (fun x=>x i-x j) (by fun_prop) ?_ 10000 (by norm_num)
  --> i : Fin 29;  x✝ : i ∈ Finset.univ;  j : Fin 29;  hj : j ∈ Finset.Iio i
  --> ⊢ ∀ (i_1 : Fin 3) (x : Fin 29 → Space) (t : ℝ), (x + t • Pi.single i (ee i_1)) i - (x + t • Pi.single i (ee i_1)) j = x i - x j + t • ee i_1
  intro k x t
  --> k : Fin 3;  x : Fin 29 → Space;  t : ℝ
  --> ⊢ (x + t • Pi.single i (ee k)) i - (x + t • Pi.single i (ee k)) j = x i - x j + t • ee k
  simp [(Finset.mem_Iio.1 hj).ne,add_sub_right_comm]
lemma en {f} (h:Mo.IsState f) : ∃ A,0≤A ∧ A≤3845+0.215*(∑ i,tk f i) ∧ A≤2200+(∑ i,tk f i)/2 ∧ Mo.energy f=(∑ i,tk f i)/2+mean (pairSum fun r=>1/r) f-A+nuclearRepulsion nuclei := by
  have z a : 0≤ZZ a := by fin_cases a <;> simp [ZZ]
  have zs : ∑ a,ZZ a=29 := by simp [Fin.sum_univ_seven,ZZ]; /-> ⊢ 6 + 6 + 8 + 6 + 1 + 1 + 1 = 29 -/ norm_num
  have ok : OK 2 1.14 := fun s p=>by nlinarith [sq_nonneg (s^2-0.44*s-0.03),sq_nonneg (s-0.521)]
  have S l hl := sm Finset.univ fun i _=>key (ww h i) (fun x=>x i) (by fun_prop) (by simp) ZZ PP z 2 1.14 9.25 l (by norm_num) hl ok geo
  --> S : ∀ (l : ℝ), 0 < l → Integrable (fun x => ∑ i, (∑ a, ZZ a / ‖x i - PP a‖) * f x ^ 2) volume ∧ ∫ (x : Fin 29 → Space), ∑ i, (∑ a, ZZ a / ‖x i - PP a‖) * f x ^ 2 ≤ ∑ i, (1.14 * ∑ a, ZZ a + 9.25 ^ 2 / l / 2 + l / 2 * ∑ i_1, ∫ (x : Fin 29 → Space), (fderiv ℝ f x) (Pi.single i (ee i_1)) ^ 2)
  refine ⟨∫ x,∑ i,(∑ a,ZZ a/‖x i-PP a‖)*f x^2,integral_nonneg fun x=>Finset.sum_nonneg fun i _=>mul_nonneg (Finset.sum_nonneg fun a _=>div_nonneg (z a) (norm_nonneg _)) (sq_nonneg _),?_,?_,?_⟩
  --> ⊢ ∫ (x : Fin 29 → Space), ∑ i, (∑ a, ZZ a / ‖x i - PP a‖) * f x ^ 2 ≤ 3845 + 0.215 * ∑ i, tk f i
  · have := (S 0.43 (by norm_num)).2
    --> this : ∫ (x : Fin 29 → Space), ∑ i, (∑ a, ZZ a / ‖x i - PP a‖) * f x ^ 2 ≤ ∑ i, (1.14 * ∑ a, ZZ a + 9.25 ^ 2 / 0.43 / 2 + 0.43 / 2 * ∑ i_1, ∫ (x : Fin 29 → Space), (fderiv ℝ f x) (Pi.single i (ee i_1)) ^ 2)
    rw [Finset.sum_add_distrib,←Finset.mul_sum,zs,Fin.sum_const,nsmul_eq_mul] at this
    --> this : … ≤ ↑29 * (1.14 * 29 + 9.25 ^ 2 / 0.43 / 2) + 0.43 / 2 * ∑ i, …
    unfold tk; push_cast at this; /-> this : … ≤ 29 * (1.14 * 29 + 9.25 ^ 2 / 0.43 / 2) + …  ⊢ … ≤ 3845 + 0.215 * ∑ i, ∑ k, ∫ (x : X), (fderiv ℝ f x) (Pi.single i (ee k)) ^ 2 -/ linarith
  --> ⊢ ∫ (x : Fin 29 → Space), ∑ i, (∑ a, ZZ a / ‖x i - PP a‖) * f x ^ 2 ≤ 2200 + (∑ i, tk f i) / 2
  · have := (S 1 (by norm_num)).2
    --> this : ∫ (x : Fin 29 → Space), ∑ i, (∑ a, ZZ a / ‖x i - PP a‖) * f x ^ 2 ≤ ∑ i, (1.14 * ∑ a, ZZ a + 9.25 ^ 2 / 1 / 2 + 1 / 2 * ∑ i_1, ∫ (x : Fin 29 → Space), (fderiv ℝ f x) (Pi.single i (ee i_1)) ^ 2)
    rw [Finset.sum_add_distrib,←Finset.mul_sum,zs,Fin.sum_const,nsmul_eq_mul] at this
    --> this : … ≤ ↑29 * (1.14 * 29 + 9.25 ^ 2 / 1 / 2) + 1 / 2 * ∑ i, …
    unfold tk; push_cast at this; /-> this : … ≤ 29 * (1.14 * 29 + 9.25 ^ 2 / 1 / 2) + …  ⊢ … ≤ 2200 + (∑ i, ∑ k, ∫ (x : X), (fderiv ℝ f x) (Pi.single i (ee k)) ^ 2) / 2 -/ linarith
  --> ⊢ Mo.energy f = (… - ∫ (x : Fin 29 → Space), ∑ i, (∑ a, ZZ a / ‖x i - PP a‖) * f x ^ 2) + nuclearRepulsion nuclei
  have I i k : Integrable (fun x=>fderiv ℝ f x (Pi.single i (ee k))^2) := ci ((ww h i).hd k) (((ww h i).cd k).pow 2) (by simp)
  have J i := integrable_finset_sum Finset.univ fun k _=>I i k
  --> J : ∀ (i : Fin 29), Integrable (fun a => ∑ i_1, (fderiv ℝ f a) (Pi.single i (ee i_1)) ^ 2) volume
  have K := (integrable_finset_sum Finset.univ fun i _=>J i).div_const 2
  --> K : Integrable (fun x => (∑ i, ∑ i_1, (fderiv ℝ f x) (Pi.single i (ee i_1)) ^ 2) / 2) volume
  have c := h.1.continuous
  --> c : Continuous f
  have N : Integrable (fun x=>nuclearRepulsion nuclei*f x^2) := by cint h.2.1
  have A := (S 1 one_pos).1
  --> A : Integrable (fun x => ∑ i, (∑ a, ZZ a / ‖x i - PP a‖) * f x ^ 2) volume
  have V := (vee h).1
  --> V : Integrable (fun x => pairSum (fun r => 1 / r) x * f x ^ 2) volume
  have L := integral_add' ((K.add V).sub A) N
  rw [integral_sub' (K.add V) A,integral_add' K V,integral_const_mul,h.2.2.2,mul_one,integral_div,integral_finset_sum _ fun i _=>J i] at L
  simp only [fun i=>integral_finset_sum Finset.univ fun k _=>I i k] at L
  refine Eq.trans (integral_congr_ae (.of_forall fun x=>?_)) L
  --> x : Fin 29 → Space
  --> ⊢ (fun x => kinetic Mo.mass f x + Mo.potential x * f x ^ 2) x = ((((fun x => (∑ i, ∑ i_1, (fderiv ℝ f x) (Pi.single i (ee i_1)) ^ 2) / 2) + fun x => pairSum (fun r => 1 / r) x * f x ^ 2) - fun x => …) + fun x => nuclearRepulsion nuclei * f x ^ 2) x
  have e (y:Space) : (nuclei.map fun n=>n.1/‖y-n.2‖).sum=∑ a,ZZ a/‖y-PP a‖ := by simp [nuclei,Fin.sum_univ_seven,ZZ,PP,add_assoc]
  simp only [kinetic,Mo,molecule,coulomb,e,pairSum,Pi.add_apply,Pi.sub_apply,Finset.sum_sub_distrib,←Finset.sum_mul,←Finset.sum_div,ee]
  --> ⊢ (∑ i, ∑ i_1, (fderiv ℝ f x) (Pi.single i (EuclideanSpace.single i_1 1)) ^ 2) / (2 * 1) + (∑ x_1, ∑ j < x_1, 1 / ‖x x_1 - x j‖ - ∑ x_1, ∑ a, ZZ a / ‖x x_1 - PP a‖ + nuclearRepulsion nuclei) * f x ^ 2 = (∑ x_1, ∑ x_2, (fderiv ℝ f x) (Pi.single x_1 (EuclideanSpace.single x_2 1)) ^ 2) / 2 + (∑ x_1, ∑ j < x_1, 1 / ‖x x_1 - x j‖) * f x ^ 2 - (∑ x_1, ∑ a, ZZ a / ‖x x_1 - PP a‖) * f x ^ 2 + nuclearRepulsion nuclei * f x ^ 2
  ring
lemma dir {f} (h:Mo.IsState f) : directEnergy f≤3186+0.23925*∑ i,tk f i := by
  have B (i j:Fin 29) : Integrable (fun x:X×X=>1/‖x.1 i-x.2 j‖*(f x.1*f x.2)^2) (volume.prod volume) ∧ ∫ x:X×X,1/‖x.1 i-x.2 j‖*(f x.1*f x.2)^2 ∂volume.prod volume≤1/0.066/2+0.066/2*((tk f i+tk f j)/4) := by
    obtain ⟨d,w,e⟩ := two (ww h i) (ww h j)
    --> d : Fin 3 → (Fin 29 → Space) × (Fin 29 → Space) → ℝ
    --> w : W (volume.prod volume) (fun x => f x.1 * f x.2) d fun i_1 => ((1 / 2) • Pi.single i (ee i_1), (-1 / 2) • Pi.single j (ee i_1))
    --> e : ∀ (i_1 : Fin 3), ∫ (x : (Fin 29 → Space) × (Fin 29 → Space)), d i_1 x ^ 2 ∂volume.prod volume = ((∫ (x : Fin 29 → Space), (fderiv ℝ f x) (Pi.single i (ee i_1)) ^ 2) + ∫ (x : Fin 29 → Space), (fderiv ℝ f x) (Pi.single j (ee i_1)) ^ 2) / 4
    have := one w (fun x=>x.1 i-x.2 j) (by fun_prop) (by intros; simp; module) 0.066 (by norm_num)
    --> this : Integrable (fun x => 1 / ‖x.1 i - x.2 j‖ * (f x.1 * f x.2) ^ 2) (volume.prod volume) ∧ ∫ (x : (Fin 29 → Space) × (Fin 29 → Space)), 1 / ‖x.1 i - x.2 j‖ * (f x.1 * f x.2) ^ 2 ∂volume.prod volume ≤ 1 / 66e-3 / 2 + 66e-3 / 2 * ∑ i, ∫ (x : (Fin 29 → Space) × (Fin 29 → Space)), d i x ^ 2 ∂volume.prod volume
    simpa only [e,←Finset.sum_div,Finset.sum_add_distrib,tk] using this
  obtain ⟨I,S⟩ := sm Finset.univ fun i _=>sm Finset.univ fun j _=>B i j
  --> I : Integrable (fun x => ∑ i, ∑ i_1, 1 / ‖x.1 i - x.2 i_1‖ * (f x.1 * f x.2) ^ 2) (volume.prod volume)
  --> S : ∫ (x : X × X), ∑ i, ∑ i_1, 1 / ‖x.1 i - x.2 i_1‖ * (f x.1 * f x.2) ^ 2 ∂volume.prod volume ≤ ∑ i, ∑ i_1, (1 / 66e-3 / 2 + 66e-3 / 2 * ((tk f i + tk f i_1) / 4))
  rw [integral_prod _ I] at S
  --> S : ∫ (x : X) (y : X), ∑ i, ∑ i_1, 1 / ‖(x, y).1 i - (x, y).2 i_1‖ * (f (x, y).1 * f (x, y).2) ^ 2 ≤ …
  have e : directEnergy f=(∫ x:X,∫ y:X,∑ i,∑ j,1/‖x i-y j‖*(f x*f y)^2)/2 := by
    simp only [directEnergy,mean,←integral_mul_const,←Finset.sum_mul,show ∀ a b c:ℝ,a*(b*c)^2=a*c^2*b^2 by intros; /-> a✝ b✝ c✝ : ℝ  ⊢ a✝ * (b✝ * c✝) ^ 2 = a✝ * c✝ ^ 2 * b✝ ^ 2 -/ ring]
  simp only [Finset.sum_add_distrib,Fin.sum_const,nsmul_eq_mul,←Finset.mul_sum,←Finset.sum_div] at S
  --> S : ∫ (x : X) (y : X), ∑ x_1, ∑ x_2, 1 / ‖x x_1 - y x_2‖ * (f x * f y) ^ 2 ≤ ↑29 * (↑29 * 1) / 66e-3 / 2 + 66e-3 / 2 * ((↑29 * ∑ x, tk f x + ↑29 * ∑ x, tk f x) / 4)
  push_cast at S
  --> S : … ≤ 29 * (29 * 1) / 66e-3 / 2 + 66e-3 / 2 * ((29 * ∑ x, tk f x + 29 * ∑ x, tk f x) / 4)
  linarith
lemma ex0 : ∃ f:X→ ℝ,ContDiff ℝ (⊤:ℕ∞) f ∧ HasCompactSupport f ∧ Pauli 15 f ∧ ∃ x,f x≠0 := …  -- left out, as it's proved elsewhere
lemma ex1 : ∃ f,Mo.IsState f := by
  obtain ⟨f,c,h,p,x,z⟩ := ex0
  --> f : X → ℝ;  c : ContDiff ℝ (↑⊤) f;  h : HasCompactSupport f;  p : Pauli 15 f;  x : X;  z : f x ≠ 0
  have cc:=c.continuous
  --> cc : Continuous f
  have q : 0<∫ x,f x^2 := integral_pos_of_integrable_nonneg_nonzero (x:=x) (by fun_prop) (by cint h) (fun x=>sq_nonneg _) (by simpa)
  refine ⟨fun x=>(√(∫ x,f x^2))⁻¹*f x,contDiff_const.mul c,h.mul_left,fun i j a b x=>by simp [p i j a b x],?_⟩
  --> ⊢ ∫ (x : Fin 29 → Space), (fun x => (√(∫ (x : X), f x ^ 2))⁻¹ * f x) x ^ 2 = 1
  simp only [mul_pow,integral_const_mul,inv_pow,Real.sq_sqrt q.le,inv_mul_cancel₀ q.ne']
lemma sc {f} (h:Mo.IsState f) (r:ℝ) (p:0<r) : ∃ g,Mo.IsState g ∧ ∀ i,tk g i=r^2*tk f i := by
  obtain ⟨c,e⟩ : ∃ c:ℝ,∀ g:X→ ℝ,∫ x,(c*g (r•x))^2=∫ x,g x^2 := by
    refine ⟨√(r^Module.finrank ℝ X),fun g=>?_⟩
    --> g : X → ℝ  ⊢ ∫ (x : X), (√(r ^ Module.finrank ℝ X) * g (r • x)) ^ 2 = ∫ (x : X), g x ^ 2
    simp only [mul_pow,integral_const_mul]
    --> ⊢ √(r ^ Module.finrank ℝ X) ^ 2 * ∫ (a : X), g (r • a) ^ 2 = ∫ (x : X), g x ^ 2
    rw [Measure.integral_comp_smul_of_nonneg volume (g · ^2) r (hR:=p.le),Real.sq_sqrt (by positivity),smul_eq_mul,mul_inv_cancel_left₀ (by positivity)]
  refine ⟨fun x=>c*f (r•x),⟨contDiff_const.mul (h.1.comp (by fun_prop)),(h.2.1.comp_smul p.ne').mul_left,fun i j a b x=>?_,(e f).trans h.2.2.2⟩,fun i=>?_⟩
  --> i j : Fin 29;  a : i ≠ j;  b : ↑i < 15 ↔ ↑j < 15;  x : Fin 29 → Space
  --> ⊢ (fun x => c * f (r • x)) (x ∘ ⇑(Equiv.swap i j)) = -(fun x => c * f (r • x)) x
  · exact (congrArg (c*·) (h.2.2.1 i j a b (r•x))).trans (mul_neg _ _)
  --> i : Fin 29  ⊢ tk (fun x => c * f (r • x)) i = r ^ 2 * tk f i
  have d (x v:X) : fderiv ℝ (fun x=>c*f (r•x)) x v=r*(c*fderiv ℝ f (r•x) v) := by
    have : HasFDerivAt (fun x=>c*f (r•x)) _ x := ((h.1.differentiable (by simp) (r•x)).hasFDerivAt.comp x ((hasFDerivAt_id (𝕜:=ℝ) x).const_smul r)).const_mul c
    --> this : HasFDerivAt (fun x => c * f (r • x)) (c • fderiv ℝ f (r • x) ∘SL (r • ContinuousLinearMap.id ℝ X)) x
    rw [this.fderiv]; simp; /-> ⊢ c * (r * (fderiv ℝ f (r • x)) v) = r * (c * (fderiv ℝ f (r • x)) v) -/ ring
  simp only [tk,d,mul_pow r,integral_const_mul,Finset.mul_sum]
  --> ⊢ ∑ x, r ^ 2 * ∫ (a : X), (c * (fderiv ℝ f (r • a)) (Pi.single i (ee x))) ^ 2 = ∑ i_1, r ^ 2 * ∫ (x : X), (fderiv ℝ f x) (Pi.single i (ee i_1)) ^ 2
  exact Finset.sum_congr rfl fun k _=>by rw [e (fun x=>fderiv ℝ f x (Pi.single i (ee k)))]
lemma ex2 : ∃ f,Mo.IsState f ∧ Mo.energy f≤ nuclearRepulsion nuclei+0.1 := by
  obtain ⟨f,h⟩ := ex1
  --> f : (Fin 29 → Space) → ℝ;  h : Mo.IsState f
  have : ∀ᶠ r:ℝ in 𝓝 0,∀ i,r^2*tk f i<1e-9 := eventually_all.2 fun i=>ContinuousAt.eventually_lt (by fun_prop) (by fun_prop) (by norm_num)
  obtain ⟨r,p,q⟩ := this.exists_gt
  --> r : ℝ;  p : 0 < r;  q : ∀ (i : Fin 29), r ^ 2 * tk f i < 1e-9
  obtain ⟨g,s,e⟩ := sc h r p
  --> g : (Fin 29 → Space) → ℝ;  s : Mo.IsState g;  e : ∀ (i : Fin 29), tk g i = r ^ 2 * tk f i
  simp only [←e] at q
  --> q : ∀ (i : Fin 29), tk g i < 1e-9
  obtain ⟨A,a,_,_,b⟩ := en s
  --> A : ℝ;  a : 0 ≤ A;  left✝¹ : A ≤ 3845 + 0.215 * ∑ i, tk g i;  left✝ : A ≤ 2200 + (∑ i, tk g i) / 2
  --> b : Mo.energy g = (∑ i, tk g i) / 2 + mean (pairSum fun r => 1 / r) g - A + nuclearRepulsion nuclei
  have t : ∑ i,tk g i≤∑ i:Fin 29,(1e-9:ℝ) := Finset.sum_le_sum fun i _=>(q i).le
  have v := (vee s).2.trans (Finset.sum_le_sum (g:=fun _=>∑ j:Fin 29,(1e-4:ℝ)) fun i _=>
    (Finset.sum_le_sum (g:=fun _=>(1e-4:ℝ)) fun j _=>by linarith [q i]).trans (Finset.sum_le_univ_sum_of_nonneg (by norm_num)))
  --> v : mean (pairSum fun r => 1 / r) g ≤ ∑ i, ∑ j, 1e-4
  simp only [Fin.sum_const,nsmul_eq_mul,Nat.cast_ofNat] at t v
  --> t : ∑ i, tk g i ≤ 29 * 1e-9;  v : mean (pairSum fun r => 1 / r) g ≤ 29 * (29 * 1e-4)
  exact ⟨g,s,by linarith⟩
lemma vp (f:X→ ℝ) : 0≤ mean (pairSum fun r=>1/r) f := by unfold mean pairSum; /-> ⊢ 0 ≤ ∫ (x : Fin 29 → Space), (∑ i, ∑ j < i, (fun r => 1 / r) ‖x i - x j‖) * f x ^ 2 -/ positivity
theorem main : Facts → Claim (-6414) ∧ ¬Claim (2201) := by
  intro _
  --> a✝ : Facts
  obtain ⟨g,s,e⟩ := ex2
  --> g : (Fin 29 → Space) → ℝ;  s : Mo.IsState g;  e : Mo.energy g ≤ nuclearRepulsion nuclei + 0.1
  have bd : BddBelow (Mo.energy '' {f|Mo.IsState f}) := ⟨nuclearRepulsion nuclei-2200,by
    --> ⊢ nuclearRepulsion nuclei - 2200 ∈ lowerBounds (Mo.energy '' {f | Mo.IsState f})
    rintro _ ⟨f,h,rfl⟩
    --> f : (Fin 29 → Space) → ℝ;  h : f ∈ {f | Mo.IsState f}  ⊢ nuclearRepulsion nuclei - 2200 ≤ Mo.energy f
    obtain ⟨A,a,b,c,d⟩ := en h
    --> A : ℝ;  a : 0 ≤ A;  b : A ≤ 3845 + 0.215 * ∑ i, tk f i;  c : A ≤ 2200 + (∑ i, tk f i) / 2
    --> d : Mo.energy f = (∑ i, tk f i) / 2 + mean (pairSum fun r => 1 / r) f - A + nuclearRepulsion nuclei
    linarith [vp f]⟩
  have G : Mo.groundEnergy≤Mo.energy g := csInf_le bd ⟨g,s,rfl⟩
  let Q (f:X→ ℝ) := mean (pairSum fun r=>1/r) f-directEnergy f
  have B f (h:Mo.IsState f) (l:Mo.energy f≤Mo.groundEnergy+0.01) : -6414≤Q f ∧ Q f≤2200.5 := by
    obtain ⟨A,a,b,c,d⟩ := en h
    --> A : ℝ;  a : 0 ≤ A;  b : A ≤ 3845 + 0.215 * ∑ i, tk f i;  c : A ≤ 2200 + (∑ i, tk f i) / 2
    --> d : Mo.energy f = (∑ i, tk f i) / 2 + mean (pairSum fun r => 1 / r) f - A + nuclearRepulsion nuclei
    have : 0≤ directEnergy f := by unfold directEnergy mean; /-> ⊢ 0 ≤ (∫ (x : Fin 29 → Space), (fun x => ∫ (x_1 : Fin 29 → Space), (fun y => ∑ i, ∑ j, 1 / ‖x i - y j‖) x_1 * f x_1 ^ 2) x * f x ^ 2) / 2 -/ positivity
    constructor <;> dsimp only [Q] <;> linarith [vp f,dir h]
  let S := {a:ℝ|∃ ε>0,∀ f,Mo.IsState f→ Mo.energy f≤Mo.groundEnergy+ε→ a≤Q f}
  have L : -6414∈S := ⟨0.01,by norm_num,fun f h l=>(B f h l).1⟩
  have U : ∀ a∈S,a≤2200.5 := by
    rintro a ⟨ε,p,H⟩
    --> a ε : ℝ;  p : ε > 0
    --> H : ∀ (f : (Fin 29 → Space) → ℝ), Mo.IsState f → Mo.energy f ≤ Mo.groundEnergy + ε → a ≤ Q f
    obtain ⟨_,⟨f,h,rfl⟩,l⟩ := exists_lt_of_csInf_lt (s:=Mo.energy '' {f|Mo.IsState f}) ⟨_,g,s,rfl⟩ (show Mo.groundEnergy< min (Mo.groundEnergy+ε) (Mo.groundEnergy+0.01) from lt_min (by linarith) (by linarith))
    --> f : (Fin 29 → Space) → ℝ;  h : f ∈ {f | Mo.IsState f}
    --> l : Mo.energy f < min (Mo.groundEnergy + ε) (Mo.groundEnergy + 1e-2)
    rw [lt_min_iff] at l
    --> l : Mo.energy f < Mo.groundEnergy + ε ∧ Mo.energy f < Mo.groundEnergy + 1e-2
    exact (H f h l.1.le).trans (B f h l.2.le).2
  refine ⟨le_csSup ⟨_,U⟩ L,fun h=>?_⟩
  --> h : Claim 2201  ⊢ False
  have := le_trans h (csSup_le ⟨_,L⟩ U)
  --> this : 2201 ≤ 2200.5
  norm_num at this
end
```
